# LiBSi near the united atom: bounds proved in Lean

## Problem

I want rigorous lower and upper bounds on the amount by which the electrons' ground-state energy in LiBSi exceeds that in its united atom, Ti, in hartree. The nuclei are caught in a close collision, and span only about 0.034 bohr. In the united atom they are merged into one of charge 22. Both systems have 22 electrons. The Hamiltonian is the nonrelativistic Coulomb one, with fixed point nuclei, and their repulsion is left out. The Lean file below gives their positions in bohr. Each energy is the infimum over states of every spin.

## Result

The exact value is between 0 and 108.652.

## The claim in Lean 4

```lean
import Mathlib

open MeasureTheory

abbrev Space := EuclideanSpace ℝ (Fin 3)

/-- `N` quantum particles: their masses, their potential energy, and a condition on their wave function. -/
structure Particles (N : ℕ) where
  mass : Fin N → ℝ
  potential : (Fin N → Space) → ℝ
  Allowed : ((Fin N → Space) → ℝ) → Prop

def Particles.IsState {N : ℕ} (S : Particles N) (ψ : (Fin N → Space) → ℝ) : Prop :=
  ContDiff ℝ (⊤ : ℕ∞) ψ ∧ HasCompactSupport ψ ∧ S.Allowed ψ ∧ ∫ x, ψ x ^ 2 = 1

noncomputable def kinetic {N : ℕ} (mass : Fin N → ℝ) (ψ : (Fin N → Space) → ℝ)
    (x : Fin N → Space) : ℝ :=
  ∑ i, ∑ k, fderiv ℝ ψ x (Pi.single i (EuclideanSpace.single k 1)) ^ 2 / (2 * mass i)

noncomputable def Particles.energy {N : ℕ} (S : Particles N) (ψ : (Fin N → Space) → ℝ) : ℝ :=
  ∫ x, (kinetic S.mass ψ x + S.potential x * ψ x ^ 2)

noncomputable def Particles.groundEnergy {N : ℕ} (S : Particles N) : ℝ :=
  sInf (S.energy '' {ψ | S.IsState ψ})

/-- The Pauli principle for electrons, of which the first `up` have spin up and the rest spin down. -/
def Pauli {N : ℕ} (up : ℕ) (ψ : (Fin N → Space) → ℝ) : Prop :=
  ∀ i j : Fin N, i ≠ j → (i.val < up ↔ j.val < up) → ∀ x, ψ (x ∘ Equiv.swap i j) = -ψ x

/-- The Coulomb energy of electrons at `x`, among nuclei given as (charge, position). -/
noncomputable def coulomb {N : ℕ} (nuclei : List (ℝ × Space)) (x : Fin N → Space) : ℝ :=
  ∑ i, ((∑ j ∈ Finset.Iio i, 1 / ‖x i - x j‖) - (nuclei.map fun n => n.1 / ‖x i - n.2‖).sum)

/-- The Coulomb repulsion of the nuclei, with each pair counted once. -/
noncomputable def nuclearRepulsion : List (ℝ × Space) → ℝ
  | [] => 0
  | n :: rest => (rest.map fun m => n.1 * m.1 / ‖n.2 - m.2‖).sum + nuclearRepulsion rest

/-- `N` electrons, `up` of them with spin up, among fixed nuclei. -/
noncomputable def molecule (N up : ℕ) (nuclei : List (ℝ × Space)) : Particles N where
  mass _ := 1
  potential x := coulomb nuclei x + nuclearRepulsion nuclei
  Allowed := Pauli up

/-- The same particles, with a further condition on their wave function. -/
def Particles.restrict {N : ℕ} (S : Particles N) (P : ((Fin N → Space) → ℝ) → Prop) : Particles N :=
  { S with Allowed := fun ψ => S.Allowed ψ ∧ P ψ }

/-- The same particles, with `V` added to their potential energy. -/
def Particles.perturb {N : ℕ} (S : Particles N) (V : (Fin N → Space) → ℝ) : Particles N :=
  { S with potential := fun x => S.potential x + V x }

/-- The energy levels, by the min-max principle. They are counted from 0, with multiplicity. -/
noncomputable def Particles.level {N : ℕ} (S : Particles N) (k : ℕ) : ℝ :=
  sInf {E | ∃ ψ : Fin (k + 1) → (Fin N → Space) → ℝ, ∀ c : Fin (k + 1) → ℝ, ∑ a, c a ^ 2 = 1 →
    S.IsState (∑ a, c a • ψ a) ∧ S.energy (∑ a, c a • ψ a) ≤ E}

noncomputable def mean {N : ℕ} (f ψ : (Fin N → Space) → ℝ) : ℝ :=
  ∫ x, f x * ψ x ^ 2

/-- The value of `A` in the ground state, or its least value if there are several: the lower limit of
`A ψ` as the energy of `ψ` tends to the lowest. -/
noncomputable def Particles.groundValue {N : ℕ} (S : Particles N) (A : ((Fin N → Space) → ℝ) → ℝ) : ℝ :=
  sSup {a | ∃ ε > 0, ∀ ψ, S.IsState ψ → S.energy ψ ≤ S.groundEnergy + ε → a ≤ A ψ}

noncomputable def nuclei : List (ℝ × Space) :=
  [(3, !₂[0, 0, 0.02]), (14, !₂[0, 0, 0.0008]), (5, !₂[0, 0, -0.0142])]

noncomputable def united : List (ℝ × Space) :=
  [(22, !₂[0, 0, 0])]

noncomputable def quantity : ℝ :=
  (molecule 22 11 nuclei).groundEnergy - nuclearRepulsion nuclei
    - (molecule 22 11 united).groundEnergy

def Claim (bound : ℝ) : Prop :=
  bound ≤ quantity
```

No numerical facts are assumed, so `Facts` below is just `True`.

## Proof

Comments that start with `-->` or `/->` are Lean's own output: what is new in the first goal and its hypotheses before the next tactic, apart from very long entries. In them, … is a subterm that hasn't changed since that goal or hypothesis was last shown.

```lean
-- Left out here: 1197 repetitive declarations (Config, unit, unitOf, …, qf).
section
noncomputable section
open QM Set
lemma qq1 (r:ℝ) (h:0≤r) (k:r≤1) : 0≤qf r := by
  have H (a b:ℝ) (ha:0≤a) (hb:0≤b) : 0≤(23/125000:ℝ)*a^(0:ℕ)*b^(12:ℕ)+(89333971/62500000000:ℝ)*a^(1:ℕ)*b^(11:ℕ)+(1646938483/125000000000:ℝ)*a^(2:ℕ)*b^(10:ℕ)+(7866549427/200000000000:ℝ)*a^(3:ℕ)*b^(9:ℕ)+(15237271607/250000000000:ℝ)*a^(4:ℕ)*b^(8:ℕ)+(528031167/5000000000:ℝ)*a^(5:ℕ)*b^(7:ℕ)+(95868572613/500000000000:ℝ)*a^(6:ℕ)*b^(6:ℕ)+(11945404841/62500000000:ℝ)*a^(7:ℕ)*b^(5:ℕ)+(17812683203/250000000000:ℝ)*a^(8:ℕ)*b^(4:ℕ)+(433379439/1000000000000:ℝ)*a^(9:ℕ)*b^(3:ℕ)+(4661/500000:ℝ)*a^(10:ℕ)*b^(2:ℕ)+(979/125000:ℝ)*a^(11:ℕ)*b^(1:ℕ)+(81/500000:ℝ)*a^(12:ℕ)*b^(0:ℕ) := by positivity
  exact (H ((r-0)*1) ((1-r)*1) (by linarith) (by linarith)).trans_eq (by unfold qf; ring)
lemma qq (r:ℝ) (ha:0≤r) (hb:r≤1) : 0≤(255072841*r^(12:ℕ)/250000000000 - 23748877*r^(11:ℕ)/12500000000 - 388756491*r^(10:ℕ)/1000000000000 - 6726853637*r^(9:ℕ)/1000000000000 - 243107799*r^(8:ℕ)/31250000000 - 2193730777*r^(7:ℕ)/500000000000 + 65816554939*r^(6:ℕ)/500000000000 - 55278284491*r^(5:ℕ)/250000000000 + 155090532653*r^(4:ℕ)/1000000000000 - 2171537481*r^(3:ℕ)/40000000000 + 1199591121*r^(2:ℕ)/125000000000 - 48666029*r/62500000000 + 23/125000:ℝ) := by
  by_cases h1 : r≤1
  --> h1 : r ≤ 1
  · exact qq1 r (by linarith) h1
  --> h1 : ¬r ≤ 1
  linarith
def pp (r:ℝ) := (15971*r^(6:ℕ)/500000 - 45711*r^(5:ℕ)/1000000 - 9053*r^(4:ℕ)/1000000 - 14021*r^(3:ℕ)/125000 - 178279*r^(2:ℕ)/1000000 - 233823*r/1000000 + 386773/250000:ℝ)
def dd (r:ℝ) := (47913*r^(5:ℕ)/250000 - 45711*r^(4:ℕ)/200000 - 9053*r^(3:ℕ)/250000 - 42063*r^(2:ℕ)/125000 - 178279*r/500000 - 233823/1000000:ℝ)
lemma ppd (r) : HasDerivAt pp (dd r) r := by
  have h : DifferentiableAt ℝ pp r := by unfold pp; /-> ⊢ DifferentiableAt ℝ (fun r => 15971 * r ^ 6 / 500000 - 45711 * r ^ 5 / 1000000 - 9053 * r ^ 4 / 1000000 - 14021 * r ^ 3 / 125000 - 178279 * r ^ 2 / 1000000 - 233823 * r / 1000000 + 386773 / 250000) r -/ fun_prop
  refine h.hasDerivAt.congr_deriv ?_
  --> ⊢ deriv pp r = dd r
  unfold pp dd
  --> ⊢ deriv (fun r => 15971 * r ^ 6 / 500000 - 45711 * r ^ 5 / 1000000 - 9053 * r ^ 4 / 1000000 - 14021 * r ^ 3 / 125000 - 178279 * r ^ 2 / 1000000 - 233823 * r / 1000000 + 386773 / 250000) r = 47913 * r ^ 5 / 250000 - 45711 * r ^ 4 / 200000 - 9053 * r ^ 3 / 250000 - 42063 * r ^ 2 / 125000 - 178279 * r / 500000 - 233823 / 1000000
  simp (disch:=fun_prop) only [deriv_fun_add,deriv_fun_sub,deriv_div_const,deriv_fun_mul,deriv_fun_pow,deriv_const,deriv_id'']
  --> ⊢ (0 * r ^ 6 + 15971 * (↑6 * r ^ (6 - 1) * 1)) / 500000 - (0 * r ^ 5 + 45711 * (↑5 * r ^ (5 - 1) * 1)) / 1000000 - (0 * r ^ 4 + 9053 * (↑4 * r ^ (4 - 1) * 1)) / 1000000 - (0 * r ^ 3 + 14021 * (↑3 * r ^ (3 - 1) * 1)) / 125000 - (0 * r ^ 2 + 178279 * (↑2 * r ^ (2 - 1) * 1)) / 1000000 - deriv (HMul.hMul 233823) r / 1000000 + 0 / 250000 = …
  norm_num
  --> ⊢ 15971 * (6 * r ^ 5) / 500000 - 45711 * (5 * r ^ 4) / 1000000 - 9053 * (4 * r ^ 3) / 1000000 - 14021 * (3 * r ^ 2) / 125000 - 178279 * (2 * r) / 1000000 = …
  try ring
lemma slo {f:ℝ→ℝ} (h:Continuous f) {a:ℝ} : Slow fun x:Space => if ‖x‖≤a then f ‖x‖ else 0 := by
  obtain ⟨C,k⟩ := (isCompact_Icc (a:=0) (b:=a)).exists_bound_of_continuousOn h.continuousOn
  --> C : ℝ;  k : ∀ x ∈ Icc 0 a, ‖f x‖ ≤ C
  refine .of_bounded (Measurable.ite (measurableSet_le (by fun_prop) (by fun_prop)) (by fun_prop) (by fun_prop)) |C| fun x => ?_
  --> x : Space  ⊢ |if ‖x‖ ≤ a then f ‖x‖ else 0| ≤ |C|
  split_ifs with c
  --> c : ‖x‖ ≤ a  ⊢ |f ‖x‖| ≤ |C|
  · exact (k _ ⟨norm_nonneg _,c⟩).trans (le_abs_self _)
  --> c : ¬‖x‖ ≤ a  ⊢ |0| ≤ |C|
  · simp
lemma slm {E} [NormedAddCommGroup E] [NormedSpace ℝ E] [MeasureSpace E] [BorelSpace E] {f:E→ℝ} (h:Measurable f) {a:ℝ} (ha:0<a) : Slow fun x => 1/max (f x) a :=
  .of_bounded (by fun_prop) (1/a) fun x => by
    --> ⊢ |1 / max (f x) a| ≤ 1 / a
    rw [abs_of_pos (by positivity)]; /-> ⊢ 1 / max (f x) a ≤ 1 / a -/ exact one_div_le_one_div_of_le ha (le_max_right _ _)
lemma bar {a:ℝ} (ha:0<a) {u:Space→ℝ} (hu:Test u) :
    ∫ x, ((1547/500:ℝ)/a*(1/‖x‖-1/max ‖x‖ a))*u x^2 ≤ ∫ x,1*gradSq u x := by
  have c : Continuous fun r => pp (r/a)/a := by unfold pp; /-> ⊢ Continuous fun r => (15971 * (r / a) ^ 6 / 500000 - 45711 * (r / a) ^ 5 / 1000000 - 9053 * (r / a) ^ 4 / 1000000 - 14021 * (r / a) ^ 3 / 125000 - 178279 * (r / a) ^ 2 / 1000000 - 233823 * (r / a) / 1000000 + 386773 / 250000) / a -/ fun_prop
  have d : Continuous fun r => dd (r/a)*(1/a)/a := by unfold dd; /-> ⊢ Continuous fun r => (47913 * (r / a) ^ 5 / 250000 - 45711 * (r / a) ^ 4 / 200000 - 9053 * (r / a) ^ 3 / 250000 - 42063 * (r / a) ^ 2 / 125000 - 178279 * (r / a) / 500000 - 233823 / 1000000) * (1 / a) / a -/ fun_prop
  have o := slo (a:=a) (continuous_const (y:=(1:ℝ)))
  --> o : Slow fun x => if ‖x‖ ≤ a then 1 else 0
  have w : Weight fun x:Space => (‖x‖^2)⁻¹ := by fun_prop
  have w1 : Weight fun x:Space => 1/‖x‖ := by fun_prop
  refine barta_radial (g:=fun r=>if r≤a then pp (r/a)/a else r⁻¹) (g':=fun r=>if r≤a then dd (r/a)*(1/a)/a else -(r^(2:ℕ))⁻¹) hu 0 (countable_singleton a) ?_ ?_ ?_ ?_ (by fun_prop) ((w1.sub (slm measurable_norm ha).weight).const_mul _) ?_
  --> ⊢ ContinuousOn (fun r => if r ≤ a then pp (r / a) / a else r⁻¹) (Ioi 0)
  · refine ContinuousOn.if ?_ c.continuousOn (continuousOn_id.inv₀ fun x h => ne_of_gt h.1)
    --> ⊢ ∀ a_1 ∈ Ioi 0 ∩ frontier {a_2 | a_2 ≤ a}, pp (a_1 / a) / a = a_1⁻¹
    intro r h
    --> r : ℝ;  h : r ∈ Ioi 0 ∩ frontier {a_1 | a_1 ≤ a}  ⊢ pp (r / a) / a = r⁻¹
    have e : r=a := frontier_le_subset_eq continuous_id continuous_const h.2
    rw [e,div_self ha.ne']; /-> ⊢ pp 1 / a = a⁻¹ -/ norm_num [pp]
  --> ⊢ ∀ r > 0, r ∉ {a} → HasDerivAt (fun r => if r ≤ a then pp (r / a) / a else r⁻¹) (if r ≤ a then dd (r / a) * (1 / a) / a else -(r ^ 2)⁻¹) r
  · intro r h n
    --> r : ℝ;  h : r > 0;  n : r ∉ {a}
    rcases lt_or_gt_of_ne (show r≠a from n) with l|l
    --> l : r < a
    · rw [if_pos l.le]
      --> ⊢ HasDerivAt (fun r => if r ≤ a then pp (r / a) / a else r⁻¹) (dd (r / a) * (1 / a) / a) r
      refine (((ppd _).comp r ((hasDerivAt_id r).div_const a)).div_const a).congr_of_eventuallyEq ?_
      --> ⊢ (fun r => if r ≤ a then pp (r / a) / a else r⁻¹) =ᶠ[nhds r] fun x => (pp ∘ fun x => id x / a) x / a
      filter_upwards [gt_mem_nhds l] with s k
      --> s : ℝ;  k : s < a  ⊢ (if s ≤ a then pp (s / a) / a else s⁻¹) = (pp ∘ fun x => id x / a) s / a
      simp [k.le]
    --> l : a < r
    · rw [if_neg l.not_ge]
      --> ⊢ HasDerivAt (fun r => if r ≤ a then pp (r / a) / a else r⁻¹) (-(r ^ 2)⁻¹) r
      refine (hasDerivAt_inv h.ne').congr_of_eventuallyEq ?_
      --> ⊢ (fun r => if r ≤ a then pp (r / a) / a else r⁻¹) =ᶠ[nhds r] fun y => y⁻¹
      filter_upwards [lt_mem_nhds l] with s k
      --> s : ℝ;  k : a < s  ⊢ (if s ≤ a then pp (s / a) / a else s⁻¹) = s⁻¹
      simp [k.not_ge]
  --> ⊢ Weight fun x => (if ‖x - 0‖ ≤ a then pp (‖x - 0‖ / a) / a else ‖x - 0‖⁻¹) / ‖x - 0‖
  · convert (w1.mul_slow (slo (a:=a) c)).add (w.sub (w.mul_slow o)) using 2
    --> x✝ : Space
    --> ⊢ (if ‖x✝ - 0‖ ≤ a then pp (‖x✝ - 0‖ / a) / a else ‖x✝ - 0‖⁻¹) / ‖x✝ - 0‖ = (1 / ‖x✝‖ * if ‖x✝‖ ≤ a then pp (‖x✝‖ / a) / a else 0) + ((‖x✝‖ ^ 2)⁻¹ - (‖x✝‖ ^ 2)⁻¹ * if ‖x✝‖ ≤ a then 1 else 0)
    simp only [sub_zero]; /-> ⊢ (if ‖x✝‖ ≤ a then pp (‖x✝‖ / a) / a else ‖x✝‖⁻¹) / ‖x✝‖ = … -/ split_ifs <;> ring
  --> ⊢ Weight fun x => if ‖x - 0‖ ≤ a then dd (‖x - 0‖ / a) * (1 / a) / a else -(‖x - 0‖ ^ 2)⁻¹
  · convert (slo (a:=a) d).weight.sub (w.sub (w.mul_slow o)) using 2
    --> x✝ : Space
    --> ⊢ (if ‖x✝ - 0‖ ≤ a then dd (‖x✝ - 0‖ / a) * (1 / a) / a else -(‖x✝ - 0‖ ^ 2)⁻¹) = (if ‖x✝‖ ≤ a then dd (‖x✝‖ / a) * (1 / a) / a else 0) - ((‖x✝‖ ^ 2)⁻¹ - (‖x✝‖ ^ 2)⁻¹ * if ‖x✝‖ ≤ a then 1 else 0)
    simp only [sub_zero]; /-> ⊢ (if ‖x✝‖ ≤ a then dd (‖x✝‖ / a) * (1 / a) / a else -(‖x✝‖ ^ 2)⁻¹) = … -/ split_ifs <;> ring
  --> ⊢ ∀ (x : Space), ∀ r > 0, ‖x - 0‖ = r → 0 ≤ 1 ∧ (1 = 0 → (if r ≤ a then pp (r / a) / a else r⁻¹) = 0) ∧ … ≤ (if r ≤ a then dd (r / a) * (1 / a) / a else -(r ^ 2)⁻¹) + (2 * if r ≤ a then pp (r / a) / a else r⁻¹) / r - (if r ≤ a then pp (r / a) / a else r⁻¹) ^ 2 / 1
  · intro x r h e
    --> x : Space;  r : ℝ;  h : r > 0;  e : ‖x - 0‖ = r
    rw [sub_zero] at e
    --> e : ‖x‖ = r
    refine ⟨by simp,by simp,?_⟩
    --> ⊢ 1547 / 500 / a * (1 / ‖x‖ - 1 / max ‖x‖ a) ≤ (if r ≤ a then dd (r / a) * (1 / a) / a else -(r ^ 2)⁻¹) + (2 * if r ≤ a then pp (r / a) / a else r⁻¹) / r - (if r ≤ a then pp (r / a) / a else r⁻¹) ^ 2 / 1
    rw [e]
    --> ⊢ 1547 / 500 / a * (1 / r - 1 / max r a) ≤ …
    split_ifs with l
    --> l : r ≤ a  ⊢ … ≤ dd (r / a) * (1 / a) / a + 2 * (pp (r / a) / a) / r - (pp (r / a) / a) ^ 2 / 1
    · have k := (div_le_one ha).2 l
      --> k : r / a ≤ 1
      have := div_nonneg (mul_nonneg (sub_nonneg.2 k) (qq (r/a) (by positivity) k)) (mul_pos ha h).le
      rw [max_eq_right l,←sub_nonneg]
      --> ⊢ 0 ≤ … - 1547 / 500 / a * (1 / r - 1 / a)
      refine this.trans_eq ?_
      unfold pp dd; field_simp; ring
    --> l : ¬r ≤ a  ⊢ 1547 / 500 / a * (1 / r - 1 / max r a) ≤ -(r ^ 2)⁻¹ + 2 * r⁻¹ / r - r⁻¹ ^ 2 / 1
    · rw [max_eq_left (not_le.1 l).le]; apply le_of_eq; /-> ⊢ 1547 / 500 / a * (1 / r - 1 / r) = -(r ^ 2)⁻¹ + 2 * r⁻¹ / r - r⁻¹ ^ 2 / 1 -/ ring
def rh (r:ℝ) : ℝ := (Icc (9158178/10000000:ℝ) (9158179/10000000:ℝ)).indicator 1 r
lemma rm : Measurable rh := measurable_const.indicator measurableSet_Icc
lemma rc (r) : rh r=0 ∨ rh r=1 ∧ (9158178/10000000:ℝ)≤r ∧ r≤(9158179/10000000:ℝ) := by
  by_cases h : r∈Icc (9158178/10000000:ℝ) (9158179/10000000:ℝ)
  --> h : r ∈ Icc (9158178 / 10000000) (9158179 / 10000000)
  · exact .inr ⟨indicator_of_mem h _,h⟩
  --> h : r ∉ Icc (9158178 / 10000000) (9158179 / 10000000)
  · exact .inl (indicator_of_notMem h _)
lemma rr : Rapid fun y:Space => rh ‖y‖ := by
  refine ⟨rm.comp measurable_norm,fun n=>⟨2^n,fun y=>?_⟩⟩
  --> n : ℕ;  y : Space  ⊢ (1 + ‖y‖) ^ n * |rh ‖y‖| ≤ 2 ^ n
  rcases rc ‖y‖ with h|⟨h,_,k⟩ <;> simp [h]
  --> h : rh ‖y‖ = 1;  left✝ : 9158178 / 10000000 ≤ ‖y‖;  k : ‖y‖ ≤ 9158179 / 10000000
  --> ⊢ (1 + ‖y‖) ^ n ≤ 2 ^ n
  gcongr; /-> ⊢ 1 + ‖y‖ ≤ 2 -/ linarith
def MM := ∫ y:Space,rh ‖y‖
lemma mp : 0<MM := by
  refine (integral_pos_iff_support_of_nonneg (fun y=>?_) rr.integrable).2 ?_
  --> y : Space  ⊢ 0 y ≤ rh ‖y‖
  · rcases rc ‖y‖ with h|⟨h,_⟩ <;> simp [h]
  --> ⊢ 0 < volume (Function.support fun y => rh ‖y‖)
  obtain ⟨y,h⟩ := exists_norm_eq Space (c:=((9158178/10000000:ℝ)+(9158179/10000000:ℝ))/2) (by norm_num)
  --> y : Space;  h : ‖y‖ = (9158178 / 10000000 + 9158179 / 10000000) / 2
  refine (((isOpen_Ioo (a:=(9158178/10000000:ℝ)) (b:=(9158179/10000000:ℝ))).preimage continuous_norm).measure_pos volume ⟨y,by norm_num [h]⟩).trans_le (measure_mono fun x k=>?_)
  --> x : Space;  k : x ∈ (fun a => ‖a‖) ⁻¹' Ioo (9158178 / 10000000) (9158179 / 10000000)
  --> ⊢ x ∈ Function.support fun y => rh ‖y‖
  have : rh ‖x‖=1 := indicator_of_mem (Ioo_subset_Icc_self k) _
  simp [this]
lemma nw (x:Space) {z:ℝ} (hz:z≠0) : MM*(1/max ‖x‖ (|z| * (9158179/10000000:ℝ))) ≤ ∫ y:Space,rh ‖y‖/‖x-z•y‖ := by
  obtain ⟨x,rfl⟩ : ∃ w,x=z•w := ⟨z⁻¹•x,by simp [hz]⟩
  --> ⊢ MM * (1 / max ‖z • x‖ (|z| * (9158179 / 10000000))) ≤ ∫ (y : Space), rh ‖y‖ / ‖z • x - z • y‖
  simp only [←smul_sub,norm_smul,Real.norm_eq_abs,←mul_max_of_nonneg _ _ (abs_nonneg z)]
  --> ⊢ MM * (1 / (|z| * max ‖x‖ (9158179 / 10000000))) ≤ ∫ (y : Space), rh ‖y‖ / (|z| * ‖x - y‖)
  simp only [mul_comm |z|,←div_div,integral_div,←mul_div_assoc,mul_one,norm_sub_rev x]
  --> ⊢ MM / max ‖x‖ (9158179 / 10000000) / |z| ≤ (∫ (a : Space), rh ‖a‖ / ‖a - x‖) / |z|
  apply div_le_div_of_nonneg_right _ (abs_nonneg z)
  --> ⊢ MM / max ‖x‖ (9158179 / 10000000) ≤ ∫ (a : Space), rh ‖a‖ / ‖a - x‖
  have m := rm
  --> m : Measurable rh
  have n := newton_shells rm 0 x (by simpa using (rr.div_weight (show Weight fun y:Space=>‖y-x‖⁻¹ by fun_prop)).integrable)
  --> n : ∫ (y : Space), rh ‖y - 0‖ / ‖y - x‖ = ∫ (r : ℝ) in Ioi 0, 4 * Real.pi * r ^ 2 * rh r / max r ‖x - 0‖
  have k := (Transforms.radial (0:Space) (fun r=>rh r/max r ‖x‖) (by fun_prop)).integral
  --> k : ∫ (x_1 : Space), rh ‖x_1 - 0‖ / max ‖x_1 - 0‖ ‖x‖ = ∫ (p : ℝ) in Ioi 0, 4 * Real.pi * p ^ 2 * (rh p / max p ‖x‖)
  simp only [sub_zero] at n k
  --> n : ∫ (y : Space), rh ‖y‖ / ‖y - x‖ = ∫ (r : ℝ) in Ioi 0, 4 * Real.pi * r ^ 2 * rh r / max r ‖x‖
  --> k : ∫ (x_1 : Space), rh ‖x_1‖ / max ‖x_1‖ ‖x‖ = ∫ (p : ℝ) in Ioi 0, 4 * Real.pi * p ^ 2 * (rh p / max p ‖x‖)
  have e : ∫ y:Space,rh ‖y‖/‖y-x‖ = ∫ y:Space,rh ‖y‖/max ‖y‖ ‖x‖ := by
    rw [n,k]; /-> ⊢ ∫ (r : ℝ) in Ioi 0, 4 * Real.pi * r ^ 2 * rh r / max r ‖x‖ = ∫ (p : ℝ) in Ioi 0, 4 * Real.pi * p ^ 2 * (rh p / max p ‖x‖) -/ simp [mul_div_assoc]
  rw [e,MM,←integral_div]
  --> ⊢ ∫ (a : Space), rh ‖a‖ / max ‖x‖ (9158179 / 10000000) ≤ ∫ (y : Space), rh ‖y‖ / max ‖y‖ ‖x‖
  refine integral_mono (rr.integrable.div_const _) ?_ fun y=>?_
  --> ⊢ Integrable (fun y => rh ‖y‖ / max ‖y‖ ‖x‖) volume
  · refine (rr.integrable.div_const (9158178/10000000:ℝ)).mono' (Measurable.aestronglyMeasurable (by fun_prop)) (.of_forall fun y=>?_)
    --> y : Space  ⊢ ‖rh ‖y‖ / max ‖y‖ ‖x‖‖ ≤ rh ‖y‖ / (9158178 / 10000000)
    rcases rc ‖y‖ with h|⟨h,l,_⟩
    --> h : rh ‖y‖ = 0
    · simp [h]
    --> h : rh ‖y‖ = 1;  l : 9158178 / 10000000 ≤ ‖y‖;  right✝ : ‖y‖ ≤ 9158179 / 10000000
    rw [h,Real.norm_of_nonneg (by positivity)]
    --> ⊢ 1 / max ‖y‖ ‖x‖ ≤ 1 / (9158178 / 10000000)
    exact one_div_le_one_div_of_le (by norm_num) (le_max_of_le_left l)
  --> y : Space  ⊢ rh ‖y‖ / max ‖x‖ (9158179 / 10000000) ≤ rh ‖y‖ / max ‖y‖ ‖x‖
  rcases rc ‖y‖ with h|⟨h,l,u⟩
  --> h : rh ‖y‖ = 0
  · simp [h]
  --> h : rh ‖y‖ = 1;  l : 9158178 / 10000000 ≤ ‖y‖;  u : ‖y‖ ≤ 9158179 / 10000000
  simp only [h]
  --> ⊢ 1 / max ‖x‖ (9158179 / 10000000) ≤ 1 / max ‖y‖ ‖x‖
  apply one_div_le_one_div_of_le <;> grind
def ph (ψ:Config 22→ℝ) (c:Space) (i:Fin 22) := ∫ x,1/‖x i-c‖*ψ x^2
def ki (ψ:Config 22→ℝ) (i:Fin 22) := ∫ x,gradSqOf i ψ x
def re (ψ:Config 22→ℝ) (i:Fin 22) := ∫ x,(∑ j∈Finset.Iio i,1/‖x i-x j‖)*ψ x^2
lemma av {ψ} (h:Test ψ) (z:ℝ) (hz:z≠0) (i) : Integrable (fun y:Space=>rh ‖y‖*ph ψ (z•y) i) ∧
    MM*(ph ψ 0 i-|z| * (9158179/10000000:ℝ)/(1547/500:ℝ)*ki ψ i) ≤ ∫ y:Space,rh ‖y‖*ph ψ (z•y) i := by
  have o : Onto fun p:Space×Config 22=>p.2 i-z•p.1 := by
    exact Onto.clm ((ContinuousLinearMap.proj i).comp (ContinuousLinearMap.snd ℝ Space (Config 22))-z•ContinuousLinearMap.fst ℝ Space (Config 22)) fun y=>⟨(0,fun _=>y),by simp⟩
  haveI : (volume:Measure (Space×Config 22)).IsAddHaarMeasure := Measure.prod.instIsAddHaarMeasure _ _
  have I : Integrable (fun p:Space×Config 22=>rh ‖p.1‖*ψ p.2^2/‖p.2 i-z•p.1‖) (volume.prod volume) :=
    ((rr.tensor (show Rapid fun x=>ψ x^2 by fun_prop)).div_weight (Weight.inv_norm o)).integrable
  have e (y:Space) : rh ‖y‖*ph ψ (z•y) i=∫ x,rh ‖y‖*ψ x^2/‖x i-z•y‖ := by
    rw [ph,←integral_const_mul]; congr 1; ext x; /-> x : Config 22  ⊢ rh ‖y‖ * (1 / ‖x i - z • y‖ * ψ x ^ 2) = rh ‖y‖ * ψ x ^ 2 / ‖x i - z • y‖ -/ ring
  simp only [e]
  --> ⊢ Integrable (fun y => ∫ (x : Config 22), rh ‖y‖ * ψ x ^ 2 / ‖x i - z • y‖) volume ∧ … ≤ ∫ (y : Space) (x : Config 22), rh ‖y‖ * ψ x ^ 2 / ‖x i - z • y‖
  refine ⟨I.integral_prod_left,?_⟩
  --> ⊢ MM * (ph ψ 0 i - |z| * (9158179 / 10000000) / (1547 / 500) * ki ψ i) ≤ ∫ (y : Space) (x : Config 22), rh ‖y‖ * ψ x ^ 2 / ‖x i - z • y‖
  rw [integral_integral_swap I]
  --> ⊢ … ≤ ∫ (y : Config 22) (x : Space), rh ‖x‖ * ψ y ^ 2 / ‖y i - z • x‖
  have ha : 0 < |z| * (9158179/10000000:ℝ) := by positivity
  have n := fun x=>nw x hz
  --> n : ∀ (x : Space), MM * (1 / max ‖x‖ (|z| * (9158179 / 10000000))) ≤ ∫ (y : Space), rh ‖y‖ / ‖x - z • y‖
  generalize |z| * (9158179/10000000:ℝ)=a at *
  --> a : ℝ;  ha : 0 < a;  n : ∀ (x : Space), MM * (1 / max ‖x‖ a) ≤ ∫ (y : Space), rh ‖y‖ / ‖x - z • y‖
  --> ⊢ MM * (ph ψ 0 i - a / (1547 / 500) * ki ψ i) ≤ ∫ (y : Config 22) (x : Space), rh ‖x‖ * ψ y ^ 2 / ‖y i - z • x‖
  have s := slm (E:=Config 22) (f:=fun x=>‖x i‖) (by fun_prop) ha
  --> s : Slow fun x => 1 / max ‖x i‖ a
  have J : Integrable fun x=>1/max ‖x i‖ a*ψ x^2 := (s.weight.mul_rapid (by fun_prop)).integrable
  have w : Weight fun x:Space=>(-(1547/500:ℝ)/a/2)*(1/‖x‖-1/max ‖x‖ a) := (Weight.sub (by fun_prop) (slm measurable_norm ha).weight).const_mul _
  have l := lift₁ (t:=(∅:Finset ℕ)) (M:=0) (f:=0) (e:=0) h i w (by simp) (fun u hu=>by
    --> u : Space → ℝ;  hu : Test u
    --> ⊢ 0 * ∫ (y : Space), u y ^ 2 ≤ form₁ (fun x => -(1547 / 500) / a / 2 * (1 / ‖x‖ - 1 / max ‖x‖ a)) u u + ∑ a ∈ ∅, ∑ b ∈ ∅, 0 a b * ((∫ (y : Space), 0 a y * u y) * ∫ (y : Space), 0 b y * u y)
    have b := bar ha hu
    --> b : ∫ (x : Space), 1547 / 500 / a * (1 / ‖x‖ - 1 / max ‖x‖ a) * u x ^ 2 ≤ ∫ (x : Space), 1 * gradSq u x
    rw [form₁_self w hu.trial]
    --> ⊢ 0 * ∫ (y : Space), u y ^ 2 ≤ ((∫ (x : Space), gradSq u x) / 2 + ∫ (x : Space), … * u x ^ 2) + …
    simp only [mul_assoc,integral_const_mul,Finset.sum_empty] at b ⊢
    --> b : 1547 / 500 / a * ∫ (a_1 : Space), (1 / ‖a_1‖ - 1 / max ‖a_1‖ a) * u a_1 ^ 2 ≤ 1 * ∫ (a : Space), gradSq u a
    --> ⊢ 0 * ∫ (y : Space), u y ^ 2 ≤ ((∫ (x : Space), gradSq u x) / 2 + -(1547 / 500) / a / 2 * ∫ (a_1 : Space), (1 / ‖a_1‖ - 1 / max ‖a_1‖ a) * u a_1 ^ 2) + 0
    linear_combination b/2)
  --> l : 0 * ∫ (x : Config 22), ψ x ^ 2 ≤ ((∫ (x : Config 22), gradSqOf i ψ x) / 2 + ∫ (x : Config 22), -(1547 / 500) / a / 2 * (1 / ‖x i‖ - 1 / max ‖x i‖ a) * ψ x ^ 2) + ∑ a ∈ ∅, ∑ b ∈ ∅, 0 a b * rdm₁ ψ i (0 a) (0 b)
  simp only [mul_assoc,integral_const_mul,Finset.sum_empty,sub_mul,zero_mul] at l
  --> l : 0 ≤ (… + -(1547 / 500) / a / 2 * ∫ (a_1 : Config 22), 1 / ‖a_1 i‖ * ψ a_1 ^ 2 - 1 / max ‖a_1 i‖ a * ψ a_1 ^ 2) + 0
  rw [integral_sub (by fun_prop) J] at l
  --> l : 0 ≤ … + -(1547 / 500) / a / 2 * ((∫ (a : Config 22), 1 / ‖a i‖ * ψ a ^ 2) - ∫ (a_1 : Config 22), 1 / max ‖a_1 i‖ a * ψ a_1 ^ 2) + 0
  trans MM*∫ x,1/max ‖x i‖ a*ψ x^2
  --> ⊢ MM * (ph ψ 0 i - a / (1547 / 500) * ki ψ i) ≤ MM * ∫ (x : Config 22), 1 / max ‖x i‖ a * ψ x ^ 2
  · apply mul_le_mul_of_nonneg_left _ mp.le
    --> ⊢ ph ψ 0 i - a / (1547 / 500) * ki ψ i ≤ ∫ (x : Config 22), 1 / max ‖x i‖ a * ψ x ^ 2
    simp only [ph,ki,sub_zero]
    --> ⊢ (∫ (x : Config 22), 1 / ‖x i‖ * ψ x ^ 2) - a / (1547 / 500) * ∫ (x : Config 22), gradSqOf i ψ x ≤ …
    have G (A B K:ℝ) (l:0≤K/2+(-(1547/500:ℝ)/a/2)*(A-B)+0) : A-a/(1547/500:ℝ)*K≤B := by
      field_simp at l; /-> l : 0 * 2 * 500 * a ≤ K * 500 * a + -(1547 * (A - B)) + 0 * 2 * 500 * a -/ linarith
    exact G _ _ _ l
  --> ⊢ MM * ∫ (x : Config 22), 1 / max ‖x i‖ a * ψ x ^ 2 ≤ …
  rw [←integral_const_mul]
  --> ⊢ ∫ (a_1 : Config 22), MM * (1 / max ‖a_1 i‖ a * ψ a_1 ^ 2) ≤ …
  refine integral_mono (J.const_mul _) I.integral_prod_right fun x=>?_
  --> x : Config 22
  --> ⊢ MM * (1 / max ‖x i‖ a * ψ x ^ 2) ≤ ∫ (x_1 : Space), rh ‖x_1‖ * ψ x ^ 2 / ‖x i - z • x_1‖
  simp only [mul_div_right_comm,integral_mul_const,←mul_assoc]
  --> ⊢ MM * (1 / max ‖x i‖ a) * ψ x ^ 2 ≤ (∫ (a : Space), rh ‖a‖ / ‖x i - z • a‖) * ψ x ^ 2
  exact mul_le_mul_of_nonneg_right (n _) (sq_nonneg _)
def SS (k:ℝ) (a b c:Space) : Particles 22 := ⟨fun _=>1,fun x=>k*coulomb [(3,a),(14,b),(5,c)] x,Pauli 11⟩
lemma sr (k a b c) : Regular (SS k a b c) := Mild.regular (by dsimp only [SS]; fun_prop) (fun _=>one_pos) (sector_pauli 11)
lemma se (k a b c) {ψ} (h:Test ψ) : (SS k a b c).energy ψ=(∑ i,ki ψ i)/2+k*((∑ i,re ψ i)-3*(∑ i,ph ψ a i)-14*(∑ i,ph ψ b i)-5*∑ i,ph ψ c i) := by
  rw [energy_eq (sr k a b c).weight h.trial]
  --> ⊢ ∑ i, (∫ (x : Config 22), gradSqOf i ψ x) / (2 * (SS k a b c).mass i) + ∫ (x : Fin 22 → Space), (SS k a b c).potential x * ψ x ^ 2 = …
  have e (x) : (SS k a b c).potential x*ψ x^2=k*∑ i,((∑ j∈Finset.Iio i,1/‖x i-x j‖)*ψ x^2-3*(1/‖x i-a‖*ψ x^2)-14*(1/‖x i-b‖*ψ x^2)-5*(1/‖x i-c‖*ψ x^2)) := by
    dsimp only [SS,coulomb]; rw [mul_assoc,Finset.sum_mul]; congr 1
    --> ⊢ ∑ i, (∑ j < i, 1 / ‖x i - x j‖ - (List.map (fun n => n.1 / ‖x i - n.2‖) [(3, a), (14, b), (5, c)]).sum) * ψ x ^ 2 = …
    refine Finset.sum_congr rfl fun i _=>?_
    --> i : Fin 22;  x✝ : i ∈ Finset.univ  ⊢ … = … - 5 * (1 / ‖x i - c‖ * ψ x ^ 2)
    simp; /-> ⊢ (∑ x_1 < i, ‖x i - x x_1‖⁻¹ - (3 / ‖x i - a‖ + (14 / ‖x i - b‖ + 5 / ‖x i - c‖))) * ψ x ^ 2 = (∑ x_1 < i, ‖x i - x x_1‖⁻¹) * ψ x ^ 2 - 3 * (‖x i - a‖⁻¹ * ψ x ^ 2) - 14 * (‖x i - b‖⁻¹ * ψ x ^ 2) - 5 * (‖x i - c‖⁻¹ * ψ x ^ 2) -/ ring
  simp only [e,integral_const_mul]
  --> ⊢ … + k * ∫ (a_1 : Fin 22 → Space), ∑ i, ((∑ j < i, 1 / ‖a_1 i - a_1 j‖) * ψ a_1 ^ 2 - 3 * (1 / ‖a_1 i - a‖ * ψ a_1 ^ 2) - 14 * (1 / ‖a_1 i - b‖ * ψ a_1 ^ 2) - 5 * (1 / ‖a_1 i - c‖ * ψ a_1 ^ 2)) = …
  rw [integral_finsetSum _ (by intros; /-> i✝ : Fin 22;  a✝ : i✝ ∈ Finset.univ  ⊢ Integrable (fun a_1 => (∑ j < i✝, 1 / ‖a_1 i✝ - a_1 j‖) * ψ a_1 ^ 2 - 3 * (1 / ‖a_1 i✝ - a‖ * ψ a_1 ^ 2) - 14 * (1 / ‖a_1 i✝ - b‖ * ψ a_1 ^ 2) - 5 * (1 / ‖a_1 i✝ - c‖ * ψ a_1 ^ 2)) volume -/ fun_prop)]
  --> ⊢ … + k * ∑ i, ∫ (a_1 : Fin 22 → Space), … - 5 * (1 / ‖a_1 i - c‖ * ψ a_1 ^ 2) = …
  simp (disch:=fun_prop) only [integral_sub,integral_const_mul]
  --> ⊢ … + k * ∑ x, ((((∫ (a : Fin 22 → Space), (∑ j < x, 1 / ‖a x - a j‖) * ψ a ^ 2) - 3 * ∫ (a_1 : Fin 22 → Space), 1 / ‖a_1 x - a‖ * ψ a_1 ^ 2) - 14 * ∫ (a : Fin 22 → Space), 1 / ‖a x - b‖ * ψ a ^ 2) - 5 * ∫ (a : Fin 22 → Space), 1 / ‖a x - c‖ * ψ a ^ 2) = …
  simp only [SS,ki,re,ph,Finset.sum_sub_distrib,←Finset.mul_sum,mul_one,Finset.sum_div]
lemma sl (k a b c) {ψ} (h:(SS 1 0 0 0).IsState ψ) : (SS k a b c).groundEnergy≤(SS k a b c).energy ψ :=
  (sr k a b c).le_groundEnergy_iff_states.1 le_rfl ψ ⟨h.1,h.2.1,@id (Pauli 11 ψ) h.2.2.1,h.2.2.2⟩
def EU := (molecule 22 11 united).groundEnergy
lemma su (c) : (SS 1 c c c).groundEnergy=EU := by
  rw [EU,←groundEnergy_rigid (.refl ℝ Space) c]
  --> ⊢ (SS 1 c c c).groundEnergy = (molecule 22 11 (List.map (fun n => (n.1, (LinearIsometryEquiv.refl ℝ Space) n.2 + c)) united)).groundEnergy
  congr 1
  --> ⊢ SS 1 c c c = molecule 22 11 (List.map (fun n => (n.1, (LinearIsometryEquiv.refl ℝ Space) n.2 + c)) united)
  unfold SS molecule; congr 1; ext x
  --> x : Fin 22 → Space
  --> ⊢ 1 * coulomb [(3, c), (14, c), (5, c)] x = coulomb … x + nuclearRepulsion (List.map (fun n => (n.1, (LinearIsometryEquiv.refl ℝ Space) n.2 + c)) united)
  have z : (!₂[0,0,0]:Space)=0 := by ext i; /-> i : Fin 3  ⊢ !₂[0, 0, 0].ofLp i = WithLp.ofLp 0 i -/ fin_cases i <;> rfl
  simp [z,united,nuclearRepulsion,coulomb]
  --> ⊢ ∑ x_1, (3 / ‖x x_1 - c‖ + (14 / ‖x x_1 - c‖ + 5 / ‖x x_1 - c‖)) = ∑ x_1, 22 / ‖x x_1 - c‖
  exact Finset.sum_congr rfl fun i _=>by ring
def SM := SS 1 !₂[0,0,0.02] !₂[0,0,0.0008] !₂[0,0,-0.0142]
lemma lo : EU≤SM.groundEnergy := by
  refine (sr ..).le_groundEnergy_iff_states.2 fun ψ h=>?_
  --> ψ : (Fin 22 → Space) → ℝ;  h : (SS 1 !₂[0, 0, 2e-2] !₂[0, 0, 8e-4] !₂[0, 0, -142e-4]).IsState ψ
  --> ⊢ EU ≤ (SS 1 !₂[0, 0, 2e-2] !₂[0, 0, 8e-4] !₂[0, 0, -142e-4]).energy ψ
  have k (c) := sl 1 c c c (ψ:=ψ) ⟨h.1,h.2.1,@id (Pauli 11 ψ) h.2.2.1,h.2.2.2⟩
  --> k : ∀ (c : Space), (SS 1 c c c).groundEnergy ≤ (SS 1 c c c).energy ψ
  simp only [su,se _ _ _ _ ⟨h.1,h.2.1⟩] at k ⊢
  --> k : ∀ (c : Space), EU ≤ (∑ i, ki ψ i) / 2 + 1 * (∑ i, re ψ i - 3 * ∑ i, ph ψ c i - 14 * ∑ i, ph ψ c i - 5 * ∑ i, ph ψ c i)
  --> ⊢ EU ≤ (∑ i, ki ψ i) / 2 + 1 * (∑ i, re ψ i - 3 * ∑ i, ph ψ !₂[0, 0, 2e-2] i - 14 * ∑ i, ph ψ !₂[0, 0, 8e-4] i - 5 * ∑ i, ph ψ !₂[0, 0, -142e-4] i)
  linarith [k !₂[0,0,0.02],k !₂[0,0,0.0008],k !₂[0,0,-0.0142]]
lemma eu : -3872/3≤EU := by
  rw [←su 0]
  --> ⊢ -3872 / 3 ≤ (SS 1 0 0 0).groundEnergy
  refine (sr ..).le_groundEnergy_iff_states.2 fun ψ h=>?_
  --> ψ : (Fin 22 → Space) → ℝ;  h : (SS 1 0 0 0).IsState ψ  ⊢ -3872 / 3 ≤ (SS 1 0 0 0).energy ψ
  have t : Test ψ := ⟨h.1,h.2.1⟩
  have z : (0:ℝ)<22 := by norm_num
  have k (s) := filling_squares (up:=11) (t:=hydrogenShells 2) (e:=bohrLevel 22 2) (w:=fun q=>bohrLevel 22 2-bohrLevel 22 (q.2.2+q.1)) (f:=hydrogenState 22) (v:=fun x=> -22/‖x‖) s (by norm_num) h.2.2.1 t (by fun_prop) (fun q m=>(trial_hydrogenState z m).rapid) (fun q m=>by
    --> s : ℕ;  q : ℕ × ℤ × ℕ;  m : q ∈ hydrogenShells 2  ⊢ 0 ≤ bohrLevel 22 2 - bohrLevel 22 (q.2.2 + q.1)
    have := (Finset.mem_filter.1 m).2.2
    --> this : q.2.2 + q.1 < 2
    generalize q.2.2+q.1=n at *
    --> n : ℕ;  this : n < 2  ⊢ 0 ≤ bohrLevel 22 2 - bohrLevel 22 n
    interval_cases n <;> norm_num [bohrLevel]) (fun u hu=>by
    --> s : ℕ;  u : Space → ℝ;  hu : Test u
    --> ⊢ bohrLevel 22 2 * ∫ (y : Space), u y ^ 2 ≤ form₁ (fun x => -22 / ‖x‖) u u + ∑ a ∈ hydrogenShells 2, (bohrLevel 22 2 - bohrLevel 22 (a.2.2 + a.1)) * (∫ (y : Space), hydrogenState 22 a y * u y) ^ 2
    have := hydrogen_shells z 0 2 hu
    --> this : (bohrLevel 22 2 * ∫ (x : Space), u x ^ 2) - ∑ q ∈ hydrogenShells 2, (bohrLevel 22 2 - bohrLevel 22 (q.2.2 + q.1)) * (∫ (x : Space), hydrogenState 22 q (x - 0) * u x) ^ 2 ≤ form₁ (fun x => -22 / ‖x - 0‖) u u
    simp only [sub_zero] at this; /-> this : … - ∑ x ∈ hydrogenShells 2, (bohrLevel 22 2 - bohrLevel 22 (x.2.2 + x.1)) * (∫ (x_1 : Space), hydrogenState 22 x x_1 * u x_1) ^ 2 ≤ form₁ (fun x => -22 / ‖x‖) u u -/ linarith)
  --> k : ∀ (s : ℕ), (↑(spinCount 22 11 s) * bohrLevel 22 2 - ∑ a ∈ hydrogenShells 2, (bohrLevel 22 2 - bohrLevel 22 (a.2.2 + a.1)) * ∫ (y : Space), hydrogenState 22 a y ^ 2) * ∫ (x : Config 22), ψ x ^ 2 ≤ ∑ i with spin 11 i = s, ((∫ (x : Config 22), gradSqOf i ψ x) / 2 + ∫ (x : Config 22), -22 / ‖x i‖ * ψ x ^ 2)
  have e : ∑ q∈hydrogenShells 2,(bohrLevel 22 2-bohrLevel 22 (q.2.2+q.1))*∫ y,hydrogenState 22 q y^2=∑ q∈hydrogenShells 2,(bohrLevel 22 2-bohrLevel 22 (q.2.2+q.1)) :=
    Finset.sum_congr rfl fun q m=>by simp [sq,hydrogenState_orthonormal z m m]
  have b := add_spins (k 0) (k 1)
  have f (i) : ∫ x,-22/‖x i‖*ψ x^2= -22*ph ψ 0 i := by
    rw [ph,←integral_const_mul]; congr 1; ext x; rw [sub_zero]; /-> x : Fin 22 → Space  ⊢ -22 / ‖x i‖ * ψ x ^ 2 = -22 * (1 / ‖x i‖ * ψ x ^ 2) -/ ring
  rw [e,h.2.2.2,sum_hydrogenShells] at b
  simp only [f,Finset.sum_add_distrib,←Finset.mul_sum,←Finset.sum_div] at b
  --> b : (↑(spinCount 22 11 0) * bohrLevel 22 2 - ∑ x ∈ Finset.range 2, ∑ x_1 ∈ Finset.range (2 * x + 1), ∑ x_2 ∈ Finset.range (2 - x), (bohrLevel 22 2 - bohrLevel 22 (x_2 + x))) * 1 + (↑(spinCount 22 11 1) * bohrLevel 22 2 - ∑ x ∈ Finset.range 2, ∑ x_1 ∈ Finset.range (2 * x + 1), ∑ x_2 ∈ Finset.range (2 - x), (bohrLevel 22 2 - bohrLevel 22 (x_2 + x))) * 1 ≤ (∑ i, ∫ (x : Config 22), gradSqOf i ψ x) / 2 + -22 * ∑ i, ph ψ 0 i
  norm_num [Finset.sum_range_succ,bohrLevel,spinCount] at b
  --> b : 22 * ∑ i, ph ψ 0 i ≤ 3872 / 3 + (∑ i, ∫ (x : Config 22), gradSqOf i ψ x) / 2
  have : 0≤∑ i,re ψ i := by unfold re; /-> ⊢ 0 ≤ ∑ i, ∫ (x : Config 22), (∑ j < i, 1 / ‖x i - x j‖) * ψ x ^ 2 -/ positivity
  rw [se _ _ _ _ t]; unfold ki; /-> ⊢ -3872 / 3 ≤ (∑ i, ∫ (x : Config 22), gradSqOf i ψ x) / 2 + 1 * (∑ i, re ψ i - 3 * ∑ i, ph ψ 0 i - 14 * ∑ i, ph ψ 0 i - 5 * ∑ i, ph ψ 0 i) -/ linarith
lemma sc (y:Space) (h:0<‖y‖) : SM.groundEnergy=‖y‖^2*(SS ‖y‖⁻¹ ((0.02:ℝ)•y) ((0.0008:ℝ)•y) ((-0.0142:ℝ)•y)).groundEnergy := by
  obtain ⟨Q,q⟩ : ∃ Q:Space≃ₗᵢ[ℝ]Space,Q (‖y‖•unit 2)=y := ⟨_,Submodule.reflection_sub (by simp [norm_smul,QM.unit])⟩
  generalize ‖y‖=t at *
  --> t : ℝ;  h : 0 < t;  q : Q (t • QM.unit 2) = y
  --> ⊢ SM.groundEnergy = t ^ 2 * (SS t⁻¹ (2e-2 • y) (8e-4 • y) (-142e-4 • y)).groundEnergy
  refine groundEnergy_similarity Q 0 h rfl (fun x=>?_) (fun ψ c k=>pauli_similarity Q 0 h 11 ψ c k)
  --> x : Fin 22 → Space
  --> ⊢ SM.potential x = t ^ 2 * (SS t⁻¹ (2e-2 • y) (8e-4 • y) (-142e-4 • y)).potential fun i => t • Q (x i) + 0
  have e (z:ℝ) : z•y=t•Q !₂[0,0,z] := by
    have : !₂[0,0,z]=z•unit 2 := by ext i; /-> i : Fin 3  ⊢ !₂[0, 0, z].ofLp i = (z • QM.unit 2).ofLp i -/ fin_cases i <;> simp [QM.unit]
    rw [this,←q,map_smul,map_smul,smul_comm]
  have n (a b) : ‖t•Q a-t•Q b‖=t*‖a-b‖ := by rw [←smul_sub,←map_sub,norm_smul,Q.norm_map,Real.norm_of_nonneg h.le]
  have d (a b:ℝ) : a/(t*b)=t⁻¹*(a/b) := by ring
  simp only [SM,SS,coulomb,e,add_zero,List.map,List.sum_cons,List.sum_nil,n,d,←mul_add,←Finset.mul_sum,←mul_sub]
  --> ⊢ 1 * ∑ x_1, (∑ j < x_1, 1 / ‖x x_1 - x j‖ - (3 / ‖x x_1 - !₂[0, 0, 2e-2]‖ + (14 / ‖x x_1 - !₂[0, 0, 8e-4]‖ + 5 / ‖x x_1 - !₂[0, 0, -142e-4]‖))) = t ^ 2 * (t⁻¹ * (t⁻¹ * ∑ i, (∑ i_1 < i, 1 / ‖x i - x i_1‖ - (3 / ‖x i - !₂[0, 0, 2e-2]‖ + (14 / ‖x i - !₂[0, 0, 8e-4]‖ + 5 / ‖x i - !₂[0, 0, -142e-4]‖)))))
  simp only [←mul_assoc]; congr 1; /-> ⊢ 1 = t ^ 2 * t⁻¹ * t⁻¹ -/ field_simp
lemma upp (H:0≤SM.groundEnergy-EU-108.652) : False := by
  obtain ⟨b,hb,B⟩ : ∃ b:ℝ,EU<b ∧ ∀ t,(9158178/10000000:ℝ)≤t→t≤(9158179/10000000:ℝ)→t*b≤SM.groundEnergy :=
    ⟨EU+0.00001,by linarith,fun t l u=>by nlinarith [mul_nonneg (sub_nonneg.2 eu) (show 0≤1-t by linarith)]⟩
  apply hb.not_ge
  --> ⊢ b ≤ EU
  rw [←su 0]
  --> ⊢ b ≤ (SS 1 0 0 0).groundEnergy
  refine (sr ..).le_groundEnergy_iff_states.2 fun ψ h=>?_
  --> ψ : (Fin 22 → Space) → ℝ;  h : (SS 1 0 0 0).IsState ψ  ⊢ b ≤ (SS 1 0 0 0).energy ψ
  have t : Test ψ := ⟨h.1,h.2.1⟩
  have K : 0≤∑ i,ki ψ i := by unfold ki gradSqOf; /-> ⊢ 0 ≤ ∑ i, ∫ (x : Config 22), ∑ k, pd (unitOf i k) ψ x ^ 2 -/ positivity
  let F (z:ℝ) (y:Space) := rh ‖y‖*∑ i,ph ψ (z•y) i
  have A (z:ℝ) (hz:z≠0) : Integrable (F z) ∧ MM*((∑ i,ph ψ 0 i)-|z| * (9158179/10000000:ℝ)/(1547/500:ℝ)*∑ i,ki ψ i)≤∫ y,F z y := by
    simp only [F,Finset.mul_sum,←Finset.sum_sub_distrib]
    --> ⊢ Integrable (fun y => ∑ i, rh ‖y‖ * ph ψ (z • y) i) volume ∧ ∑ i, MM * (ph ψ 0 i - … * ki ψ i) ≤ ∫ (y : Space), ∑ i, rh ‖y‖ * ph ψ (z • y) i
    refine ⟨integrable_finsetSum _ fun i _=>(av t z hz i).1,?_⟩
    --> ⊢ ∑ i, MM * (ph ψ 0 i - |z| * (9158179 / 10000000) / (1547 / 500) * ki ψ i) ≤ ∫ (y : Space), ∑ i, rh ‖y‖ * ph ψ (z • y) i
    rw [integral_finsetSum _ fun i _=>(av t z hz i).1]
    --> ⊢ … ≤ ∑ i, ∫ (a : Space), rh ‖a‖ * ph ψ (z • a) i
    exact Finset.sum_le_sum fun i _=>(av t z hz i).2
  obtain ⟨i1,a1⟩ := A 0.02 (by norm_num)
  --> i1 : Integrable (F 2e-2) volume
  --> a1 : MM * (∑ i, ph ψ 0 i - |2e-2| * (9158179 / 10000000) / (1547 / 500) * ∑ i, ki ψ i) ≤ ∫ (y : Space), F 2e-2 y
  obtain ⟨i2,a2⟩ := A 0.0008 (by norm_num)
  --> i2 : Integrable (F 8e-4) volume
  --> a2 : MM * (∑ i, ph ψ 0 i - |8e-4| * (9158179 / 10000000) / (1547 / 500) * ∑ i, ki ψ i) ≤ ∫ (y : Space), F 8e-4 y
  obtain ⟨i3,a3⟩ := A (-0.0142) (by norm_num)
  --> i3 : Integrable (F (-142e-4)) volume
  --> a3 : MM * (∑ i, ph ψ 0 i - |(-142e-4)| * (9158179 / 10000000) / (1547 / 500) * ∑ i, ki ψ i) ≤ ∫ (y : Space), F (-142e-4) y
  have G : ∫ y,(3*F 0.02 y+14*F 0.0008 y+5*F (-0.0142) y) ≤ ∫ y:Space,rh ‖y‖*((9158179/10000000:ℝ)*(∑ i,ki ψ i)/2+(∑ i,re ψ i)-b) := by
    refine integral_mono (((i1.const_mul _).add (i2.const_mul _)).add (i3.const_mul _)) (rr.integrable.mul_const _) fun y=>?_
    --> y : Space
    --> ⊢ 3 * F 2e-2 y + 14 * F 8e-4 y + 5 * F (-142e-4) y ≤ rh ‖y‖ * ((9158179 / 10000000 * ∑ i, ki ψ i) / 2 + ∑ i, re ψ i - b)
    rcases rc ‖y‖ with e|⟨e,l,u⟩
    --> e : rh ‖y‖ = 0
    · simp [F,e]
    --> e : rh ‖y‖ = 1;  l : 9158178 / 10000000 ≤ ‖y‖;  u : ‖y‖ ≤ 9158179 / 10000000
    have p : 0<‖y‖ := by linarith
    have k := ((B _ l u).trans_eq (sc y p)).trans (mul_le_mul_of_nonneg_left (sl _ _ _ _ h) (sq_nonneg _))
    --> k : ‖y‖ * b ≤ ‖y‖ ^ 2 * (SS ‖y‖⁻¹ (2e-2 • y) (8e-4 • y) (-142e-4 • y)).energy ψ
    have d (a c:ℝ) : ‖y‖^2*(a+‖y‖⁻¹*c)=‖y‖*(‖y‖*a+c) := by field_simp
    rw [se _ _ _ _ t,d] at k
    --> k : ‖y‖ * b ≤ ‖y‖ * (‖y‖ * ((∑ i, ki ψ i) / 2) + (∑ i, re ψ i - 3 * ∑ i, ph ψ (2e-2 • y) i - 14 * ∑ i, ph ψ (8e-4 • y) i - 5 * ∑ i, ph ψ (-142e-4 • y) i))
    simp only [F,e]
    --> ⊢ 3 * (1 * ∑ i, ph ψ (2e-2 • y) i) + 14 * (1 * ∑ i, ph ψ (8e-4 • y) i) + 5 * (1 * ∑ i, ph ψ (-142e-4 • y) i) ≤ 1 * …
    linarith [le_of_mul_le_mul_left k p,mul_le_mul_of_nonneg_right u K]
  clear_value F
  rw [integral_add (by fun_prop) (by fun_prop),integral_add (by fun_prop) (by fun_prop),integral_mul_const,←MM] at G
  --> G : ((∫ (a : Space), 3 * F 2e-2 a) + ∫ (a : Space), 14 * F 8e-4 a) + ∫ (a : Space), 5 * F (-142e-4) a ≤ MM * …
  simp only [integral_const_mul] at G
  --> G : ((3 * ∫ (a : Space), F 2e-2 a) + 14 * ∫ (a : Space), F 8e-4 a) + 5 * ∫ (a : Space), F (-142e-4) a ≤ …
  rw [abs_of_pos (by norm_num)] at a1 a2
  --> a1 : MM * (∑ i, ph ψ 0 i - 2e-2 * (9158179 / 10000000) / (1547 / 500) * ∑ i, ki ψ i) ≤ ∫ (y : Space), F 2e-2 y
  --> a2 : MM * (∑ i, ph ψ 0 i - 8e-4 * (9158179 / 10000000) / (1547 / 500) * ∑ i, ki ψ i) ≤ ∫ (y : Space), F 8e-4 y
  rw [abs_of_neg (by norm_num)] at a3
  --> a3 : MM * (∑ i, ph ψ 0 i - - -142e-4 * (9158179 / 10000000) / (1547 / 500) * ∑ i, ki ψ i) ≤ ∫ (y : Space), F (-142e-4) y
  rw [se _ _ _ _ t]
  --> ⊢ b ≤ (∑ i, ki ψ i) / 2 + 1 * (∑ i, re ψ i - 3 * ∑ i, ph ψ 0 i - 14 * ∑ i, ph ψ 0 i - 5 * ∑ i, ph ψ 0 i)
  apply le_of_mul_le_mul_left _ mp
  --> ⊢ MM * b ≤ MM * ((∑ i, ki ψ i) / 2 + …)
  linarith [mul_nonneg mp.le K]
lemma sh : (molecule 22 11 nuclei).groundEnergy-nuclearRepulsion nuclei=SM.groundEnergy := by
  have r := regular_molecule 22 11 nuclei
  --> r : Regular (molecule 22 11 nuclei)
  have s : Regular SM := sr ..
  have e (ψ) (h:SM.IsState ψ) : (molecule 22 11 nuclei).energy ψ=SM.energy ψ+nuclearRepulsion nuclei := by
    have : molecule 22 11 nuclei=SM.perturb fun _=>nuclearRepulsion nuclei := by
      simp only [molecule,SM,SS,Particles.perturb,one_mul,nuclei]
    --> this : molecule 22 11 nuclei = SM.perturb fun x => nuclearRepulsion nuclei
    rw [this,energy_perturb s.weight (by fun_prop) (Test.trial ⟨h.1,h.2.1⟩),mean,integral_const_mul,h.2.2.2,mul_one]
  apply le_antisymm
  --> ⊢ (molecule 22 11 nuclei).groundEnergy - nuclearRepulsion nuclei ≤ SM.groundEnergy
  · exact s.le_groundEnergy_iff_states.2 fun ψ h=>by linarith [e ψ h,r.le_groundEnergy_iff_states.1 le_rfl ψ ⟨h.1,h.2.1,@id (Pauli 11 ψ) h.2.2.1,h.2.2.2⟩]
  --> ⊢ SM.groundEnergy ≤ (molecule 22 11 nuclei).groundEnergy - nuclearRepulsion nuclei
  rw [le_sub_iff_add_le]
  --> ⊢ SM.groundEnergy + nuclearRepulsion nuclei ≤ (molecule 22 11 nuclei).groundEnergy
  exact r.le_groundEnergy_iff_states.2 fun ψ h=>by linarith [e ψ h,s.le_groundEnergy_iff_states.1 le_rfl ψ ⟨h.1,h.2.1,@id (Pauli 11 ψ) h.2.2.1,h.2.2.2⟩]
theorem main : Facts → Claim (0) ∧ ¬Claim (108.652) := by
  intro _
  --> a✝ : Facts
  unfold Claim quantity
  --> ⊢ 0 ≤ (molecule 22 11 nuclei).groundEnergy - nuclearRepulsion nuclei - (molecule 22 11 united).groundEnergy ∧ ¬108.652 ≤ (molecule 22 11 nuclei).groundEnergy - nuclearRepulsion nuclei - (molecule 22 11 united).groundEnergy
  rw [sh,←EU]
  --> ⊢ 0 ≤ SM.groundEnergy - EU ∧ ¬108.652 ≤ SM.groundEnergy - EU
  exact ⟨by linarith [lo],fun h=>upp (by linarith)⟩
end
end
```
